# BeH₃F in every geometry: bounds proved in Lean

## Problem

I want rigorous lower and upper bounds on the infimum of the ground-state energy of BeH₃F (16 electrons), in hartree, over all geometries. The nuclei may be arbitrarily close together or far apart. The Hamiltonian is the nonrelativistic Coulomb one, with point nuclei clamped at each geometry, and the energy includes their repulsion.

## Result

The exact value is between -1348.15 and 0.000000001.

## The claim in Lean 4

```lean
import Mathlib

open MeasureTheory

abbrev Space := EuclideanSpace ℝ (Fin 3)

/-- `N` quantum particles: their masses, their potential energy, and a condition on their wave function. -/
structure Particles (N : ℕ) where
  mass : Fin N → ℝ
  potential : (Fin N → Space) → ℝ
  Allowed : ((Fin N → Space) → ℝ) → Prop

def Particles.IsState {N : ℕ} (S : Particles N) (ψ : (Fin N → Space) → ℝ) : Prop :=
  ContDiff ℝ (⊤ : ℕ∞) ψ ∧ HasCompactSupport ψ ∧ S.Allowed ψ ∧ ∫ x, ψ x ^ 2 = 1

noncomputable def kinetic {N : ℕ} (mass : Fin N → ℝ) (ψ : (Fin N → Space) → ℝ)
    (x : Fin N → Space) : ℝ :=
  ∑ i, ∑ k, fderiv ℝ ψ x (Pi.single i (EuclideanSpace.single k 1)) ^ 2 / (2 * mass i)

noncomputable def Particles.energy {N : ℕ} (S : Particles N) (ψ : (Fin N → Space) → ℝ) : ℝ :=
  ∫ x, (kinetic S.mass ψ x + S.potential x * ψ x ^ 2)

noncomputable def Particles.groundEnergy {N : ℕ} (S : Particles N) : ℝ :=
  sInf (S.energy '' {ψ | S.IsState ψ})

/-- The Pauli principle for electrons, of which the first `up` have spin up and the rest spin down. -/
def Pauli {N : ℕ} (up : ℕ) (ψ : (Fin N → Space) → ℝ) : Prop :=
  ∀ i j : Fin N, i ≠ j → (i.val < up ↔ j.val < up) → ∀ x, ψ (x ∘ Equiv.swap i j) = -ψ x

/-- The Coulomb energy of electrons at `x`, among nuclei given as (charge, position). -/
noncomputable def coulomb {N : ℕ} (nuclei : List (ℝ × Space)) (x : Fin N → Space) : ℝ :=
  ∑ i, ((∑ j ∈ Finset.Iio i, 1 / ‖x i - x j‖) - (nuclei.map fun n => n.1 / ‖x i - n.2‖).sum)

/-- The Coulomb repulsion of the nuclei, with each pair counted once. -/
noncomputable def nuclearRepulsion : List (ℝ × Space) → ℝ
  | [] => 0
  | n :: rest => (rest.map fun m => n.1 * m.1 / ‖n.2 - m.2‖).sum + nuclearRepulsion rest

/-- `N` electrons, `up` of them with spin up, among fixed nuclei. -/
noncomputable def molecule (N up : ℕ) (nuclei : List (ℝ × Space)) : Particles N where
  mass _ := 1
  potential x := coulomb nuclei x + nuclearRepulsion nuclei
  Allowed := Pauli up

/-- The same particles, with a further condition on their wave function. -/
def Particles.restrict {N : ℕ} (S : Particles N) (P : ((Fin N → Space) → ℝ) → Prop) : Particles N :=
  { S with Allowed := fun ψ => S.Allowed ψ ∧ P ψ }

/-- The same particles, with `V` added to their potential energy. -/
def Particles.perturb {N : ℕ} (S : Particles N) (V : (Fin N → Space) → ℝ) : Particles N :=
  { S with potential := fun x => S.potential x + V x }

/-- The energy levels, by the min-max principle. They are counted from 0, with multiplicity. -/
noncomputable def Particles.level {N : ℕ} (S : Particles N) (k : ℕ) : ℝ :=
  sInf {E | ∃ ψ : Fin (k + 1) → (Fin N → Space) → ℝ, ∀ c : Fin (k + 1) → ℝ, ∑ a, c a ^ 2 = 1 →
    S.IsState (∑ a, c a • ψ a) ∧ S.energy (∑ a, c a • ψ a) ≤ E}

noncomputable def mean {N : ℕ} (f ψ : (Fin N → Space) → ℝ) : ℝ :=
  ∫ x, f x * ψ x ^ 2

/-- The value of `A` in the ground state, or its least value if there are several: the lower limit of
`A ψ` as the energy of `ψ` tends to the lowest. -/
noncomputable def Particles.groundValue {N : ℕ} (S : Particles N) (A : ((Fin N → Space) → ℝ) → ℝ) : ℝ :=
  sSup {a | ∃ ε > 0, ∀ ψ, S.IsState ψ → S.energy ψ ≤ S.groundEnergy + ε → a ≤ A ψ}

/-- The ground-state energy with nuclei of the given charges at `R`. -/
noncomputable def surface (N up : ℕ) {M : ℕ} (charges : Fin M → ℝ) (R : Fin M → Space) : ℝ :=
  (molecule N up (List.ofFn fun a => (charges a, R a))).groundEnergy

noncomputable def energyAt : (Fin 5 → Space) → ℝ :=
  surface 16 8 ![9, 4, 1, 1, 1]

noncomputable def quantity : ℝ :=
  sInf (energyAt '' {R | Function.Injective R})

def Claim (bound : ℝ) : Prop :=
  bound ≤ quantity
```

## Numerical facts

These assertions were checked in ball arithmetic. The proof assumes them, as the proposition `Facts` about exact real numbers, with their definitions in the namespace `Numerics`. A body of `...` stands for an array in the certificate.

```python
def D(s: Real) -> Real:
    return 1+1.25*s+11.345*s**2+32.021*s**3+637.241*s**5
def G(s: Real) -> Real:
    return 16-10.122+10.122/D(s)
def W(a: Real, b: Real) -> Real:
    return 10.122*(1.25+11.345*b+32.021*b**2+637.241*b**4)/D(a)+10.122*(1.25+2*11.345*b+3*32.021*b**2+5*637.241*b**4)/D(a)**2/2+G(a)**2/2
def U(s: Real) -> Real:
    return 9.013*11.855*exp(-(14.944*s**2))
assert all(W(real(i)/50000,(real(i)+1)/50000) <= 40.168+U((real(i)+1)/50000) for i in range(10000000))
```

## Proof

Comments that start with `-->` or `/->` are Lean's own output: what is new in the first goal and its hypotheses before the next tactic, apart from very long entries. In them, … is a subterm that hasn't changed since that goal or hypothesis was last shown.

```lean
noncomputable section
open Numerics Finset Filter Topology
lemma Gp {s:ℝ} (h:0 ≤ s) : 0<G s := by unfold G D; /-> ⊢ 0 < 16 - 10.122 + 10.122 / (1 + 1.25 * s + 11.345 * s ^ 2 + 32.021 * s ^ 3 + 637.241 * s ^ 5) -/ positivity
lemma rad (h:Facts) (s:ℝ) (p:0<s) : W s s  ≤  40.168+U s := by
  have := Gp p.le
  --> this : 0 < G s
  by_cases l:s<200
  --> l : s < 200
  · have a := Nat.floor_le (show 0 ≤ s*50000 by positivity)
    --> a : ↑⌊s * 50000⌋₊ ≤ s * 50000
    have b := Nat.lt_floor_add_one (s*50000)
    --> b : s * 50000 < ↑⌊s * 50000⌋₊ + 1
    generalize ⌊s*50000⌋₊=n at a b
    --> n : ℕ;  a : ↑n ≤ s * 50000;  b : s * 50000 < ↑n + 1
    have c := h.1 n (by have : (n:ℝ)<10000000 := by linarith
                        --> ⊢ n < 10000000
                        first | exact_mod_cast this | exact mem_range.2 (by exact_mod_cast this))
    --> c : W (↑n / 50000) ((↑n + 1) / 50000) ≤ 40.168 + U ((↑n + 1) / 50000)
    have a : (n:ℝ)/50000 ≤ s := by linarith
    have b : s ≤ ((n:ℝ)+1)/50000 := by linarith
    refine le_trans ?_ (le_trans c ?_)
    --> ⊢ W s s ≤ W (↑n / 50000) ((↑n + 1) / 50000)
    · unfold W G D; gcongr
    --> ⊢ 40.168 + U ((↑n + 1) / 50000) ≤ 40.168 + U s
    · unfold U; /-> ⊢ 40.168 + 9.013 * 11.855 * Real.exp (-(14.944 * ((↑n + 1) / 50000) ^ 2)) ≤ 40.168 + 9.013 * 11.855 * Real.exp (-(14.944 * s ^ 2)) -/ gcongr
  --> l : ¬s < 200
  · have l := not_lt.1 l
    --> l : 200 ≤ s
    have o (n:ℕ) := mul_le_mul_of_nonneg_right l (pow_pos p n).le
    --> o : ∀ (n : ℕ), 200 * s ^ n ≤ s * s ^ n
    have a : G s ≤ G 200 := by unfold G D; /-> ⊢ 16 - 10.122 + 10.122 / (1 + 1.25 * s + 11.345 * s ^ 2 + 32.021 * s ^ 3 + 637.241 * s ^ 5) ≤ 16 - 10.122 + 10.122 / (1 + 1.25 * 200 + 11.345 * 200 ^ 2 + 32.021 * 200 ^ 3 + 637.241 * 200 ^ 5) -/ gcongr
    have a := pow_le_pow_left₀ this.le a 2
    --> a : G s ^ 2 ≤ G 200 ^ 2
    have e : G 200^2/2+0.1 ≤ (40.168:ℝ) := by norm_num [G,D]
    have d : 200 ≤ D s := by unfold D; /-> ⊢ 200 ≤ 1 + 1.25 * s + 11.345 * s ^ 2 + 32.021 * s ^ 3 + 637.241 * s ^ 5 -/ linarith [o 1,o 2,o 3,o 4]
    have b : 10.122*(1.25+11.345*s+32.021*s^2+637.241*s^4)/D s ≤ 0.08 := by rw [div_le_iff₀ (by linarith)]; unfold D; /-> ⊢ … ≤ 8e-2 * (1 + 1.25 * s + 11.345 * s ^ 2 + 32.021 * s ^ 3 + 637.241 * s ^ 5) -/ linarith [o 1,o 2,o 3,o 4]
    have c : 10.122*(1.25+2*11.345*s+3*32.021*s^2+5*637.241*s^4)/D s^2 ≤ 0.02 := by
      have : 10.122*(1.25+2*11.345*s+3*32.021*s^2+5*637.241*s^4) ≤ D s := by unfold D; /-> ⊢ … ≤ 1 + 1.25 * s + 11.345 * s ^ 2 + 32.021 * s ^ 3 + 637.241 * s ^ 5 -/ linarith [o 1,o 2,o 3,o 4]
      rw [div_le_iff₀ (by positivity)]; /-> ⊢ 10.122 * (1.25 + 2 * 11.345 * s + 3 * 32.021 * s ^ 2 + 5 * 637.241 * s ^ 4) ≤ 2e-2 * D s ^ 2 -/ nlinarith
    have : 0 ≤ U s := by unfold U; /-> ⊢ 0 ≤ 9.013 * 11.855 * Real.exp (-(14.944 * s ^ 2)) -/ positivity
    unfold W; /-> ⊢ 10.122 * (1.25 + 11.345 * s + 32.021 * s ^ 2 + 637.241 * s ^ 4) / D s + 10.122 * (1.25 + 2 * 11.345 * s + 3 * 32.021 * s ^ 2 + 5 * 637.241 * s ^ 4) / D s ^ 2 / 2 + G s ^ 2 / 2 ≤ 40.168 + U s -/ linarith
def q (s:ℝ) := G s/s
def q' (s:ℝ) := -(10.122*(1.25+2*11.345*s+3*32.021*s^2+5*637.241*s^4)/D s^2/s+G s/s^2)
lemma dq {s:ℝ} (p:0<s) : HasDerivAt q (q' s) s := by
  have d : D s≠0 := by unfold D; /-> ⊢ 1 + 1.25 * s + 11.345 * s ^ 2 + 32.021 * s ^ 3 + 637.241 * s ^ 5 ≠ 0 -/ positivity
  have i := hasDerivAt_id' s
  --> i : HasDerivAt (fun x => x) 1 s
  have a : HasDerivAt D _ s := ((((i.const_mul (1.25:ℝ)).const_add 1).fun_add ((i.fun_pow 2).const_mul (11.345:ℝ))).fun_add ((i.fun_pow 3).const_mul (32.021:ℝ))).fun_add ((i.fun_pow 5).const_mul (637.241:ℝ))
  --> a : HasDerivAt D (1.25 * 1 + 11.345 * (↑2 * s ^ (2 - 1) * 1) + 32.021 * (↑3 * s ^ (3 - 1) * 1) + 637.241 * (↑5 * s ^ (5 - 1) * 1)) s
  have b : HasDerivAt G _ s := ((hasDerivAt_const s (10.122:ℝ)).fun_div a d).const_add (16-10.122)
  --> b : HasDerivAt G ((0 * D s - 10.122 * (1.25 * 1 + 11.345 * (↑2 * s ^ (2 - 1) * 1) + 32.021 * (↑3 * s ^ (3 - 1) * 1) + 637.241 * (↑5 * s ^ (5 - 1) * 1))) / D s ^ 2) s
  refine (b.fun_div i p.ne').congr_deriv ?_
  --> ⊢ ((0 * D s - 10.122 * (1.25 * 1 + 11.345 * (↑2 * s ^ (2 - 1) * 1) + 32.021 * (↑3 * s ^ (3 - 1) * 1) + 637.241 * (↑5 * s ^ (5 - 1) * 1))) / D s ^ 2 * s - G s * 1) / s ^ 2 = q' s
  unfold q'; norm_num; field_simp; /-> ⊢ (-(5061 * s * ((5 * 200 + 4 * 2269 * 2 * s) * 1000 + 4 * 200 * s ^ 2 * 32021 * 3 + 5 * 4 * 200 * s ^ 4 * 637241)) - 500 * 4 * 200 * 1000 * D s ^ 2 * G s) * 100 = -(500 * 4 * 200 * 1000 * D s ^ 2 * G s * 100) + -(5061 * s * (200 * (1000 * (5 * 100 + 4 * 2269 * s) + 4 * s ^ 2 * 100 * 96063) + 4 * s ^ 4 * 1000 * 637241 * 100)) -/ ring
lemma ric (h:Facts) {r s:ℝ} (p:0<s) (l:r^2 ≤ s^2) :
    16/s ≤ 40.168+U r+(3*q s+r^2*(q' s/s-q s^2))/2 := by
  have g := Gp p.le
  --> g : 0 < G s
  have a : q' s/s ≤ 0 := div_nonpos_of_nonpos_of_nonneg (neg_nonpos.2 (by positivity)) p.le
  have b : U s ≤ U r := by unfold U; /-> ⊢ 9.013 * 11.855 * Real.exp (-(14.944 * s ^ 2)) ≤ 9.013 * 11.855 * Real.exp (-(14.944 * r ^ 2)) -/ gcongr _*Real.exp (-(_*?_))
  have c : (3*q s+s^2*(q' s/s-q s^2))/2=16/s-W s s := by
    unfold q q' W G D; field_simp; ring
  have := mul_le_mul_of_nonpos_right l (show q' s/s-q s^2 ≤ 0 by nlinarith)
  --> this : s ^ 2 * (q' s / s - q s ^ 2) ≤ r ^ 2 * (q' s / s - q s ^ 2)
  linarith [rad h s p]
abbrev X := Fin 16 → Space
def ee (i:Fin 16) (k:Fin 3) : X := Pi.single i (EuclideanSpace.single k 1)
structure Good (f:X→ℝ) : Prop where
  d : ContDiff ℝ 1 f
  c : HasCompactSupport f
lemma Good.i {f g:X→ℝ} (h:Good f) (c:Continuous g) : Integrable fun x=>g x*f x^2 :=
  by
  simp only [sq]
  --> ⊢ Integrable (fun x => g x * (f x * f x)) volume
  exact (c.mul (h.d.continuous.mul h.d.continuous)).integrable_of_hasCompactSupport h.c.mul_left.mul_left
lemma cd {f:X→ℝ} (h:ContDiff ℝ 1 f) (v:X) : Continuous fun x=>fderiv ℝ f x v :=
  (h.continuous_fderiv (by simp)).clm_apply continuous_const
lemma Good.k {f:X→ℝ} (h:Good f) (v:X) : Integrable fun x=>fderiv ℝ f x v^2 :=
  by
  simp only [sq]
  --> ⊢ Integrable (fun x => (fderiv ℝ f x) v * (fderiv ℝ f x) v) volume
  exact ((cd h.d v).mul (cd h.d v)).integrable_of_hasCompactSupport (h.c.fderiv_apply ℝ v).mul_left
def Pos (f:X→ℝ) := Integrable f ∧ 0 ≤ ∫ x,f x
lemma psum {n} {f:Fin n→X→ℝ} (h:∀i,Pos (f i)) : Pos fun x=>∑i,f i x := …  -- left out, as it's much like another proof
lemma ibp {f g:X→ℝ} (h:Good f) (c:ContDiff ℝ 1 g) (v:X) :
    Pos fun x=>fderiv ℝ f x v^2+(g x^2+fderiv ℝ g x v)*f x^2 := by
  have I := (h.k v).add (h.i ((c.continuous.pow 2).add (cd c v)))
  --> I : Integrable ((fun x => (fderiv ℝ f x) v ^ 2) + fun x => (g ^ 2 + fun x => (fderiv ℝ g x) v) x * f x ^ 2) volume
  have u : Good fun x=>g x*(f x*f x) := ⟨c.mul (h.d.mul h.d),h.c.mul_left.mul_left⟩
  have J := (cd u.d v).integrable_of_hasCompactSupport (μ:=volume) (u.c.fderiv_apply ℝ v)
  --> J : Integrable (fun x => (fderiv ℝ (fun x => g x * (f x * f x)) x) v) volume
  have z := integral_mul_fderiv_eq_neg_fderiv_mul_of_integrable (μ:=volume) (f:=fun _:X=>(1:ℝ)) (g:=fun x=>g x*(f x*f x)) (v:=v) (by simp) (by simpa using J) (by simpa [sq] using h.i c.continuous) (by simp) (fun x _=>u.d.differentiable (by simp) x)
  --> z : ∫ (x : X), 1 * (fderiv ℝ (fun x => g x * (f x * f x)) x) v = -∫ (x : X), (fderiv ℝ (fun x => 1) x) v * (g x * (f x * f x))
  simp at z
  --> z : ∫ (x : X), (fderiv ℝ (fun x => g x * (f x * f x)) x) v = 0
  refine ⟨I,z.ge.trans (integral_mono J I fun x=>?_)⟩
  --> x : X
  --> ⊢ (fderiv ℝ (fun x => g x * (f x * f x)) x) v ≤ (fderiv ℝ f x) v ^ 2 + (g x ^ 2 + (fderiv ℝ g x) v) * f x ^ 2
  have a := (h.d.differentiable (by simp) x).hasFDerivAt
  --> a : HasFDerivAt f (fderiv ℝ f x) x
  dsimp only
  rw [((c.differentiable (by simp) x).hasFDerivAt.fun_mul (a.fun_mul a)).fderiv]
  --> ⊢ (g x • (f x • fderiv ℝ f x + f x • fderiv ℝ f x) + (f x * f x) • fderiv ℝ g x) v ≤ …
  simp
  --> ⊢ g x * (f x * (fderiv ℝ f x) v) + g x * (f x * (fderiv ℝ f x) v) + f x * f x * (fderiv ℝ g x) v ≤ …
  nlinarith [sq_nonneg (fderiv ℝ f x v-g x*f x)]
def T (f:X→ℝ) (R:Space) (i:Fin 16) (x:X) := (∑k,fderiv ℝ f x (ee i k)^2)/2+(40.168+U ‖x i-R‖)*f x^2
lemma Ti {f} (h:Good f) (R i) : Integrable (T f R i) :=
  ((integrable_finset_sum _ fun k _=>h.k _).div_const 2).add (h.i (by unfold U; /-> ⊢ Continuous fun x => 40.168 + 9.013 * 11.855 * Real.exp (-(14.944 * ‖x i - R‖ ^ 2)) -/ fun_prop))
lemma reg (F:Facts) {f} (h:Good f) (R i) {e:ℝ} (p:0<e) :
    ∫⁻ x:X,ENNReal.ofReal (16/√(‖x i-R‖^2+e)*f x^2)  ≤  ENNReal.ofReal (∫ x,T f R i x) := by
  let s (x:X) := √(‖x i-R‖^2+e)
  have sp x : 0<s x := by positivity
  have sc : ContDiff ℝ 1 s := ((ContDiff.norm_sq ℝ (by fun_prop)).add contDiff_const).sqrt fun x=>by positivity
  let g (k:Fin 3) (x:X) := q (s x)*(R k-x i k)
  have gc k : ContDiff ℝ 1 (g k) := by
    refine ContDiff.mul ?_ (by fun_prop)
    --> ⊢ ContDiff ℝ 1 fun x => q (s x)
    exact (contDiff_const.add (contDiff_const.div (by unfold D; fun_prop) fun x=>by have:=sp x; unfold D; positivity)).div sc fun x=>(sp x).ne'
  have gd k x : fderiv ℝ (g k) x (ee i k)= -q (s x)-(x i k-R k)^2*(q' (s x)/s x) := by
    have a := hasFDerivAt_apply (𝕜:=ℝ) i x
    --> a : HasFDerivAt (fun f => f i) (ContinuousLinearMap.proj i) x
    have b : HasFDerivAt s _ x := ((a.sub_const R).norm_sq.add_const e).sqrt (by positivity)
    --> b : HasFDerivAt s ((1 / (2 * √(‖x i - R‖ ^ 2 + e))) • 2 • (innerSL ℝ) (x i - R) ∘SL ContinuousLinearMap.proj i) x
    have c : HasFDerivAt (g k) _ x := ((dq (sp x)).comp_hasFDerivAt x b).mul (((EuclideanSpace.proj (𝕜:=ℝ) k).hasFDerivAt.comp x a).const_sub (R k))
    --> c : HasFDerivAt (g k) ((q ∘ s) x • -EuclideanSpace.proj k ∘SL ContinuousLinearMap.proj i + (R.ofLp k - (x i).ofLp k) • q' (s x) • (1 / (2 * √(‖x i - R‖ ^ 2 + e))) • 2 • (innerSL ℝ) (x i - R) ∘SL ContinuousLinearMap.proj i) x
    rw [c.fderiv]; simp [ee,s,EuclideanSpace.inner_single_right]; /-> ⊢ -q √(‖x i - R‖ ^ 2 + e) + (R.ofLp k - (x i).ofLp k) * (q' √(‖x i - R‖ ^ 2 + e) * ((√(‖x i - R‖ ^ 2 + e))⁻¹ * 2⁻¹ * (2 * ((x i).ofLp k - R.ofLp k)))) = -q √(‖x i - R‖ ^ 2 + e) - ((x i).ofLp k - R.ofLp k) ^ 2 * (q' √(‖x i - R‖ ^ 2 + e) / √(‖x i - R‖ ^ 2 + e)) -/ ring
  have P := psum fun k=>ibp h (gc k) (ee i k)
  --> P : Pos fun x => ∑ i_1, ((fderiv ℝ f x) (ee i i_1) ^ 2 + (g i_1 x ^ 2 + (fderiv ℝ (g i_1) x) (ee i i_1)) * f x ^ 2)
  have I := h.i (g:=fun x=>16/s x) (continuous_const.div sc.continuous fun x=>(sp x).ne')
  --> I : Integrable (fun x => 16 / s x * f x ^ 2) volume
  rw [←ofReal_integral_eq_lintegral_ofReal I (ae_of_all _ fun x=>by positivity)]
  --> ⊢ ENNReal.ofReal (∫ (x : X), 16 / s x * f x ^ 2) ≤ ENNReal.ofReal (∫ (x : X), T f R i x)
  apply ENNReal.ofReal_le_ofReal
  --> ⊢ ∫ (x : X), 16 / s x * f x ^ 2 ≤ ∫ (x : X), T f R i x
  have := integral_mono (I.add (P.1.div_const 2)) (Ti h R i) fun x=>by
    --> x : X
    --> ⊢ ((fun x => 16 / s x * f x ^ 2) + fun x => (∑ i_1, ((fderiv ℝ f x) (ee i i_1) ^ 2 + (g i_1 x ^ 2 + (fderiv ℝ (g i_1) x) (ee i i_1)) * f x ^ 2)) / 2) x ≤ T f R i x
    have a := mul_le_mul_of_nonneg_right (ric F (r:=‖x i-R‖) (sp x) (by rw [Real.sq_sqrt (by positivity)]; linarith)) (sq_nonneg (f x))
    --> a : 16 / s x * f x ^ 2 ≤ (40.168 + U ‖x i - R‖ + (3 * q (s x) + ‖x i - R‖ ^ 2 * (q' (s x) / s x - q (s x) ^ 2)) / 2) * f x ^ 2
    rw [EuclideanSpace.real_norm_sq_eq] at a
    --> a : 16 / s x * f x ^ 2 ≤ (40.168 + U ‖x i - R‖ + (3 * q (s x) + (∑ i_1, (x i - R).ofLp i_1 ^ 2) * (q' (s x) / s x - q (s x) ^ 2)) / 2) * f x ^ 2
    simp only [Pi.add_apply,gd]
    --> ⊢ 16 / s x * f x ^ 2 + (∑ x_1, ((fderiv ℝ f x) (ee i x_1) ^ 2 + (g x_1 x ^ 2 + (-q (s x) - ((x i).ofLp x_1 - R.ofLp x_1) ^ 2 * (q' (s x) / s x))) * f x ^ 2)) / 2 ≤ T f R i x
    simp only [T,g,Fin.sum_univ_three,PiLp.sub_apply] at a ⊢
    --> a : 16 / s x * f x ^ 2 ≤ (40.168 + U ‖x i - R‖ + (3 * q (s x) + (((x i).ofLp 0 - R.ofLp 0) ^ 2 + ((x i).ofLp 1 - R.ofLp 1) ^ 2 + ((x i).ofLp 2 - R.ofLp 2) ^ 2) * (q' (s x) / s x - q (s x) ^ 2)) / 2) * f x ^ 2
    --> ⊢ (long)
    linarith
  --> this : ∫ (x : X), ((fun x => 16 / s x * f x ^ 2) + fun x => (∑ i_1, ((fderiv ℝ f x) (ee i i_1) ^ 2 + (g i_1 x ^ 2 + (fderiv ℝ (g i_1) x) (ee i i_1)) * f x ^ 2)) / 2) x ≤ ∫ (x : X), T f R i x
  rw [integral_add' I (P.1.div_const 2),integral_div] at this
  --> this : (∫ (a : X), 16 / s a * f a ^ 2) + (∫ (a : X), ∑ i_1, ((fderiv ℝ f a) (ee i i_1) ^ 2 + (g i_1 a ^ 2 + (fderiv ℝ (g i_1) a) (ee i i_1)) * f a ^ 2)) / 2 ≤ ∫ (x : X), T f R i x
  linarith [P.2]
lemma one (F:Facts) {f} (h:Good f) (R i) : Pos fun x=>T f R i x-16/‖x i-R‖*f x^2 := by
  have c := h.d.continuous.measurable
  --> c : Measurable f
  have L : ∫⁻ x:X,ENNReal.ofReal (16/‖x i-R‖*f x^2)  ≤  ENNReal.ofReal (∫ x,T f R i x) := by
    refine le_trans (lintegral_mono fun x=>?_) ((lintegral_liminf_le (u:=atTop) (f:=fun (n:ℕ) (x:X)=>ENNReal.ofReal (16/√(‖x i-R‖^2+1/(n+1))*f x^2)) fun n=>by fun_prop).trans (liminf_le_of_frequently_le' (Frequently.of_forall fun n=>reg F h R i (by positivity))))
    --> x : X
    --> ⊢ … ≤ liminf (fun i_1 => ENNReal.ofReal (16 / √(‖x i - R‖ ^ 2 + 1 / (↑i_1 + 1)) * f x ^ 2)) atTop
    by_cases z:‖x i-R‖=0
    --> z : ‖x i - R‖ = 0
    · simp [z]
    --> z : ¬‖x i - R‖ = 0
    have a := ((tendsto_one_div_add_atTop_nhds_zero_nat (𝕜:=ℝ)).const_add (‖x i-R‖^2)).sqrt
    --> a : Tendsto (fun x_1 => √(‖x i - R‖ ^ 2 + 1 / (↑x_1 + 1))) atTop (𝓝 √(‖x i - R‖ ^ 2 + 0))
    rw [add_zero,Real.sqrt_sq (norm_nonneg _)] at a
    --> a : Tendsto (fun x_1 => √(‖x i - R‖ ^ 2 + 1 / (↑x_1 + 1))) atTop (𝓝 ‖x i - R‖)
    exact (ENNReal.tendsto_ofReal (((tendsto_const_nhds (x:=(16:ℝ))).div a z).mul_const (f x^2))).liminf_eq.ge
  have n : 0 ≤ᵐ[volume] fun x:X=>16/‖x i-R‖*f x^2 := ae_of_all _ fun x=>by positivity
  have I : Integrable fun x:X=>16/‖x i-R‖*f x^2 := ⟨Measurable.aestronglyMeasurable (by fun_prop),(hasFiniteIntegral_iff_ofReal n).2 (L.trans_lt ENNReal.ofReal_lt_top)⟩
  refine ⟨(Ti h R i).sub I,?_⟩
  --> ⊢ 0 ≤ ∫ (x : X), (fun x => T f R i x - 16 / ‖x i - R‖ * f x ^ 2) x
  rw [integral_sub (Ti h R i) I,sub_nonneg]
  --> ⊢ ∫ (a : X), 16 / ‖a i - R‖ * f a ^ 2 ≤ ∫ (a : X), T f R i a
  rwa [←ofReal_integral_eq_lintegral_ofReal I n,ENNReal.ofReal_le_ofReal_iff (integral_nonneg fun x=>by unfold T U; positivity)] at L
def ga (x:Space) := Real.exp (-(14.944*‖x‖^2))
def K (x y:Space) := ga x*ga y*(1+2*14.944*∑k,x k*y k)
lemma Kl (x y) : K x y ≤ ga (x-y) := by
  have : ga (x-y)=ga x*ga y*Real.exp (2*14.944*∑k,x k*y k) := by
    simp only [ga,←Real.exp_add,EuclideanSpace.real_norm_sq_eq,Fin.sum_univ_three,PiLp.sub_apply]; congr 1; /-> ⊢ -(14.944 * ((x.ofLp 0 - y.ofLp 0) ^ 2 + (x.ofLp 1 - y.ofLp 1) ^ 2 + (x.ofLp 2 - y.ofLp 2) ^ 2)) = -(14.944 * (x.ofLp 0 ^ 2 + x.ofLp 1 ^ 2 + x.ofLp 2 ^ 2)) + -(14.944 * (y.ofLp 0 ^ 2 + y.ofLp 1 ^ 2 + y.ofLp 2 ^ 2)) + 2 * 14.944 * (x.ofLp 0 * y.ofLp 0 + x.ofLp 1 * y.ofLp 1 + x.ofLp 2 * y.ofLp 2) -/ ring
  rw [this,K,add_comm]; /-> ⊢ ga x * ga y * (2 * 14.944 * ∑ k, x.ofLp k * y.ofLp k + 1) ≤ ga x * ga y * Real.exp (2 * 14.944 * ∑ k, x.ofLp k * y.ofLp k) -/ exact mul_le_mul_of_nonneg_left (Real.add_one_le_exp _) (by unfold ga; /-> ⊢ 0 ≤ Real.exp (-(14.944 * ‖x‖ ^ 2)) * Real.exp (-(14.944 * ‖y‖ ^ 2)) -/ positivity)
lemma gl (x:Space) (h:x≠0) : 9.013*ga x ≤ 1/‖x‖ := by
  rw [ga,Real.exp_neg,←div_eq_mul_inv,div_le_div_iff₀ (by positivity) (by positivity),one_mul]
  --> ⊢ 9.013 * ‖x‖ ≤ Real.exp (14.944 * ‖x‖ ^ 2)
  apply le_of_sq_le_sq _ (by positivity)
  --> ⊢ (9.013 * ‖x‖) ^ 2 ≤ Real.exp (14.944 * ‖x‖ ^ 2) ^ 2
  have : Real.exp (14.944*‖x‖^2)^2=Real.exp 1*Real.exp (2*14.944*‖x‖^2-1) := by
    rw [sq,←Real.exp_add,←Real.exp_add]; congr 1; /-> ⊢ 14.944 * ‖x‖ ^ 2 + 14.944 * ‖x‖ ^ 2 = 1 + (2 * 14.944 * ‖x‖ ^ 2 - 1) -/ ring
  nlinarith [Real.exp_one_gt_d9,Real.add_one_le_exp (2*14.944*‖x‖^2-1),Real.exp_pos (2*14.944*‖x‖^2-1),sq_nonneg ‖x‖]
lemma tri (a:Fin 16→Fin 16→ℝ) (h:∀i j,a i j=a j i) : ∑i,∑j,a i j=2*(∑i,∑j∈Iio i,a i j)+∑i,a i i := …  -- left out, as it's much like another proof
lemma rep (x:X) (h:∀i j,i≠j→x i≠x j) : ∑i,U ‖x i‖ ≤ (∑i,∑j∈Iio i,1/‖x i-x j‖)+(1348.15-16*40.168) := by
  have a := tri (fun i j=>K (x i) (x j)) fun i j=>by simp only [K,Fin.sum_univ_three]; /-> i j : Fin 16  ⊢ ga (x i) * ga (x j) * (1 + 2 * 14.944 * ((x i).ofLp 0 * (x j).ofLp 0 + (x i).ofLp 1 * (x j).ofLp 1 + (x i).ofLp 2 * (x j).ofLp 2)) = ga (x j) * ga (x i) * (1 + 2 * 14.944 * ((x j).ofLp 0 * (x i).ofLp 0 + (x j).ofLp 1 * (x i).ofLp 1 + (x j).ofLp 2 * (x i).ofLp 2)) -/ ring
  --> a : ∑ i, ∑ j, K (x i) (x j) = 2 * ∑ i, ∑ j < i, K (x i) (x j) + ∑ i, K (x i) (x i)
  have b : ∑i,∑j,K (x i) (x j)=(∑i,ga (x i))^2+2*14.944*∑k,(∑i,ga (x i)*x i k)^2 := by
    simp only [K,Fin.sum_univ_three,sq,sum_mul_sum]
    --> ⊢ ∑ x_1, ∑ j, ga (x x_1) * ga (x j) * (1 + 2 * 14.944 * ((x x_1).ofLp 0 * (x j).ofLp 0 + (x x_1).ofLp 1 * (x j).ofLp 1 + (x x_1).ofLp 2 * (x j).ofLp 2)) = ∑ i, ∑ j, ga (x i) * ga (x j) + 2 * 14.944 * (∑ i, ∑ j, ga (x i) * (x i).ofLp 0 * (ga (x j) * (x j).ofLp 0) + ∑ i, ∑ j, ga (x i) * (x i).ofLp 1 * (ga (x j) * (x j).ofLp 1) + ∑ i, ∑ j, ga (x i) * (x i).ofLp 2 * (ga (x j) * (x j).ofLp 2))
    simp only [←sum_add_distrib,mul_sum]
    --> ⊢ … = ∑ x_1, ∑ x_2, (ga (x x_1) * ga (x x_2) + 2 * 14.944 * (ga (x x_1) * (x x_1).ofLp 0 * (ga (x x_2) * (x x_2).ofLp 0) + ga (x x_1) * (x x_1).ofLp 1 * (ga (x x_2) * (x x_2).ofLp 1) + ga (x x_1) * (x x_1).ofLp 2 * (ga (x x_2) * (x x_2).ofLp 2)))
    exact sum_congr rfl fun i _=>sum_congr rfl fun j _=>by ring
  have c : ∑i,K (x i) (x i) ≤ 16 := (sum_le_sum fun i _=>Kl _ _).trans (by simp [ga])
  have d : 9.013*(∑i,∑j∈Iio i,K (x i) (x j)) ≤ ∑i,∑j∈Iio i,1/‖x i-x j‖ := by
    simp only [mul_sum]
    --> ⊢ ∑ x_1, ∑ i < x_1, 9.013 * K (x x_1) (x i) ≤ ∑ i, ∑ j < i, 1 / ‖x i - x j‖
    refine sum_le_sum fun i _=>sum_le_sum fun j l=>?_
    --> i : Fin 16;  x✝ : i ∈ univ;  j : Fin 16;  l : j ∈ Iio i  ⊢ 9.013 * K (x i) (x j) ≤ 1 / ‖x i - x j‖
    linarith [Kl (x i) (x j),gl _ (sub_ne_zero.2 (h i j (mem_Iio.1 l).ne'))]
  have e : ∑i,U ‖x i‖=9.013*11.855*∑i,ga (x i) := by rw [mul_sum]; /-> ⊢ ∑ i, U ‖x i‖ = ∑ i, 9.013 * 11.855 * ga (x i) -/ rfl
  have : 0 ≤ ∑k,(∑i,ga (x i)*x i k)^2 := by positivity
  linarith [sq_nonneg (∑i,ga (x i)-11.855)]
lemma dis : ∀ᵐ x:X,∀i j,i≠j→x i≠x j := by
  simp only [ae_all_iff]
  intro i j h
  let L : X→ₗ[ℝ]Space := LinearMap.proj (R:=ℝ) (φ:=fun _=>Space) i-LinearMap.proj j
  have := Measure.addHaar_submodule volume (LinearMap.ker L) fun t=>by
    have : ee i 0∈LinearMap.ker L := by rw [t]; trivial
    simp [L,ee,h.symm] at this
  filter_upwards [measure_eq_zero_iff_ae_notMem.1 this] with x hx
  simpa [L,sub_eq_zero] using hx
def nu (R:Fin 5→Space) := List.ofFn fun a=>((![9,4,1,1,1]:Fin 5→ℝ) a,R a)
def M (R:Fin 5→Space) := molecule 16 8 (nu R)
lemma good {R f} (h:(M R).IsState f) : Good f := ⟨h.1.of_le (by simp),h.2.1⟩
lemma low (F:Facts) {R f} (h:(M R).IsState f) : -1348.15 ≤ (M R).energy f := by
  have g := good h
  --> g : Good f
  by_cases I : Integrable fun x=>kinetic (M R).mass f x+(M R).potential x*f x^2
  swap
  --> I : ¬Integrable (fun x => kinetic (M R).mass f x + (M R).potential x * f x ^ 2) volume
  · rw [Particles.energy,integral_undef I]; /-> ⊢ -1348.15 ≤ 0 -/ norm_num
  --> I : Integrable (fun x => kinetic (M R).mass f x + (M R).potential x * f x ^ 2) volume
  have P := psum (f:=fun a x=>(![9,4,1,1,1]:Fin 5→ℝ) a/16*∑i,(T f (R a) i x-16/‖x i-R a‖*f x^2)) fun a=>by
    --> a : Fin (Nat.succ 4)
    --> ⊢ Pos fun x => ![9, 4, 1, 1, 1] a / 16 * ∑ i, (T f (R a) i x - 16 / ‖x i - R a‖ * f x ^ 2)
    have p := psum (one F g (R a))
    --> p : Pos fun x => ∑ i, (T f (R a) i x - 16 / ‖x i - R a‖ * f x ^ 2)
    refine ⟨p.1.const_mul _,?_⟩
    --> ⊢ 0 ≤ ∫ (x : X), (fun x => ![9, 4, 1, 1, 1] a / 16 * ∑ i, (T f (R a) i x - 16 / ‖x i - R a‖ * f x ^ 2)) x
    rw [integral_const_mul]; /-> ⊢ 0 ≤ ![9, 4, 1, 1, 1] a / 16 * ∫ (a_1 : X), ∑ i, (T f (R a) i a_1 - 16 / ‖a_1 i - R a‖ * f a_1 ^ 2) -/ exact mul_nonneg (by fin_cases a <;> norm_num) p.2
  --> P : Pos fun x => ∑ i, ![9, 4, 1, 1, 1] i / 16 * ∑ i_1, (T f (R i) i_1 x - 16 / ‖x i_1 - R i‖ * f x ^ 2)
  have J := g.i (continuous_const (y:=(1348.15:ℝ)))
  --> J : Integrable (fun x => 1348.15 * f x ^ 2) volume
  have := P.2.trans (integral_mono_ae P.1 (I.add J) (by
    --> ⊢ (fun x => ∑ i, ![9, 4, 1, 1, 1] i / 16 * ∑ i_1, (T f (R i) i_1 x - 16 / ‖x i_1 - R i‖ * f x ^ 2)) ≤ᵐ[volume] (fun x => kinetic (M R).mass f x + (M R).potential x * f x ^ 2) + fun x => 1348.15 * f x ^ 2
    filter_upwards [dis] with x hx
    --> x : X;  hx : ∀ (i j : Fin 16), i ≠ j → x i ≠ x j  ⊢ … ≤ (… + fun x => 1348.15 * f x ^ 2) x
    let v (r:Space) := ∑i,‖x i-r‖⁻¹
    let w := ∑i,∑j∈Iio i,1/‖x i-x j‖
    have a r : ∑i,(T f r i x-16/‖x i-r‖*f x^2) ≤ kinetic (M R).mass f x+(w+1348.15-16*v r)*f x^2 := by
      have b := mul_le_mul_of_nonneg_right (rep (fun i=>x i-r) (by simpa using hx)) (sq_nonneg (f x))
      --> b : (∑ i, U ‖x i - r‖) * f x ^ 2 ≤ (∑ i, ∑ j < i, 1 / ‖x i - r - (x j - r)‖ + (1348.15 - 16 * 40.168)) * f x ^ 2
      simp only [sub_sub_sub_cancel_right,T,kinetic,M,molecule,ee,v,w,div_eq_mul_inv,sum_sub_distrib,sum_add_distrib,←sum_mul,←mul_sum,sum_const,card_univ,Fintype.card_fin,nsmul_eq_mul,Nat.cast_ofNat] at b ⊢
      --> b : (∑ i, U ‖x i - r‖) * f x ^ 2 ≤ (1 * ∑ i, ∑ i_1 < i, ‖x i - x i_1‖⁻¹ + (1348.15 - 16 * 40.168)) * f x ^ 2
      --> ⊢ (∑ i, ∑ k, (fderiv ℝ f x) (Pi.single i (EuclideanSpace.single k 1)) ^ 2) * 2⁻¹ + (16 * 40.168 + ∑ x_1, U ‖x x_1 - r‖) * f x ^ 2 - (16 * ∑ i, ‖x i - r‖⁻¹) * f x ^ 2 ≤ (∑ i, ∑ i_1, (fderiv ℝ f x) (Pi.single i (EuclideanSpace.single i_1 1)) ^ 2) * (2 * 1)⁻¹ + (1 * ∑ i, ∑ i_1 < i, ‖x i - x i_1‖⁻¹ + 1348.15 - 16 * ∑ i, ‖x i - r‖⁻¹) * f x ^ 2
      linarith
    have n : 0 ≤ nuclearRepulsion (nu R) := by simp [nu,List.ofFn_succ,nuclearRepulsion]; /-> ⊢ 0 ≤ 9 * 4 / ‖R 0 - R 1‖ + (9 / ‖R 0 - R 2‖ + (9 / ‖R 0 - R 3‖ + 9 / ‖R 0 - R 4‖)) + (4 / ‖R 1 - R 2‖ + (4 / ‖R 1 - R 3‖ + 4 / ‖R 1 - R 4‖) + (‖R 2 - R 3‖⁻¹ + ‖R 2 - R 4‖⁻¹ + ‖R 3 - R 4‖⁻¹)) -/ positivity
    have e : (M R).potential x=w-(9*v (R 0)+(4*v (R 1)+(v (R 2)+(v (R 3)+v (R 4)))))+nuclearRepulsion (nu R) := by
      simp [M,molecule,coulomb,nu,List.ofFn_succ,v,w,sum_add_distrib,mul_sum,div_eq_mul_inv]
    simp only [Pi.add_apply,e,Fin.sum_univ_five,Matrix.cons_val]
    linarith [a (R 0),a (R 1),a (R 2),a (R 3),a (R 4),mul_nonneg n (sq_nonneg (f x))]))
  --> this : 0 ≤ ∫ (x : X), ((fun x => kinetic (M R).mass f x + (M R).potential x * f x ^ 2) + fun x => 1348.15 * f x ^ 2) x
  rw [integral_add' I J,integral_const_mul,h.2.2.2] at this
  --> this : 0 ≤ (∫ (a : Fin 16 → Space), kinetic (M R).mass f a + (M R).potential a * f a ^ 2) + 1348.15 * 1
  unfold Particles.energy; /-> ⊢ -1348.15 ≤ ∫ (x : Fin 16 → Space), kinetic (M R).mass f x + (M R).potential x * f x ^ 2 -/ linarith
lemma low2 (F:Facts) (R) : -1348.15 ≤ energyAt R :=
  Real.le_sInf (by rintro _ ⟨f,h,rfl⟩; exact low F (R:=R) h) (by norm_num)
lemma scale {R f} (h:(M R).IsState f) {t:ℝ} (p:0<t) : ∃g,(M (t⁻¹•R)).IsState g ∧
    (M (t⁻¹•R)).energy g=t*∫x,t*kinetic (M R).mass f x+(M R).potential x*f x^2 := by
  obtain ⟨c,C⟩ : ∃c:ℝ,∀u:X→ℝ,∫x,c^2*u (t•x)=∫x,u x := by
    refine ⟨√(t^Module.finrank ℝ X),fun u=>?_⟩
    --> u : X → ℝ  ⊢ ∫ (x : X), √(t ^ Module.finrank ℝ X) ^ 2 * u (t • x) = ∫ (x : X), u x
    rw [integral_const_mul,Measure.integral_comp_smul_of_nonneg volume u t (hR:=p.le),Real.sq_sqrt (by positivity),smul_eq_mul]; /-> ⊢ t ^ Module.finrank ℝ X * ((t ^ Module.finrank ℝ X)⁻¹ * ∫ (x : X), u x) = ∫ (x : X), u x -/ field_simp
  refine ⟨fun x=>c*f (t•x),⟨contDiff_const.mul (h.1.comp (by fun_prop)),(h.2.1.comp_smul p.ne').mul_left,?_,?_⟩,?_⟩
  --> ⊢ (M (t⁻¹ • R)).Allowed fun x => c * f (t • x)
  · intro i j a b x
    --> i j : Fin 16;  a : i ≠ j;  b : ↑i < 8 ↔ ↑j < 8;  x : Fin 16 → Space
    --> ⊢ (fun x => c * f (t • x)) (x ∘ ⇑(Equiv.swap i j)) = -(fun x => c * f (t • x)) x
    exact (congrArg (c*·) (h.2.2.1 i j a b (t•x))).trans (mul_neg _ _)
  --> ⊢ ∫ (x : Fin 16 → Space), (fun x => c * f (t • x)) x ^ 2 = 1
  · simp only [mul_pow]; /-> ⊢ ∫ (x : Fin 16 → Space), c ^ 2 * f (t • x) ^ 2 = 1 -/ exact (C fun x=>f x^2).trans h.2.2.2
  --> ⊢ ((M (t⁻¹ • R)).energy fun x => c * f (t • x)) = …
  rw [←integral_const_mul]; refine Eq.trans ?_ (C _)
  --> ⊢ … = ∫ (x : X), c ^ 2 * (t * (t * kinetic (M R).mass f (t • x) + (M R).potential (t • x) * f (t • x) ^ 2))
  refine integral_congr_ae (ae_of_all _ fun x=>?_)
  --> x : Fin 16 → Space
  --> ⊢ (fun x => kinetic (M (t⁻¹ • R)).mass (fun x => c * f (t • x)) x + (M (t⁻¹ • R)).potential x * (fun x => c * f (t • x)) x ^ 2) x = (fun x => …) x
  have d : HasFDerivAt (fun x=>c*f (t•x)) _ x := (((good h).d.differentiable (by simp) (t•x)).hasFDerivAt.comp x ((hasFDerivAt_id (𝕜:=ℝ) x).const_smul t)).const_mul c
  --> d : HasFDerivAt (fun x => c * f (t • x)) (c • fderiv ℝ f (t • x) ∘SL (t • ContinuousLinearMap.id ℝ (Fin 16 → Space))) x
  have a : kinetic (M (t⁻¹•R)).mass (fun x=>c*f (t•x)) x=c^2*t^2*kinetic (M R).mass f (t•x) := by
    simp only [kinetic,d.fderiv,mul_sum]
    --> ⊢ ∑ x_1, ∑ x_2, (c • fderiv ℝ f (t • x) ∘SL (t • ContinuousLinearMap.id ℝ (Fin 16 → Space))) (Pi.single x_1 (EuclideanSpace.single x_2 1)) ^ 2 / (2 * (M (t⁻¹ • R)).mass x_1) = ∑ x_1, ∑ i, c ^ 2 * t ^ 2 * ((fderiv ℝ f (t • x)) (Pi.single x_1 (EuclideanSpace.single i 1)) ^ 2 / (2 * (M R).mass x_1))
    refine sum_congr rfl fun i _=>sum_congr rfl fun j _=>?_
    --> i : Fin 16;  x✝¹ : i ∈ univ;  j : Fin 3;  x✝ : j ∈ univ
    --> ⊢ … (Pi.single i (EuclideanSpace.single j 1)) ^ 2 / (2 * (M (t⁻¹ • R)).mass i) = c ^ 2 * t ^ 2 * ((fderiv ℝ f (t • x)) (Pi.single i (EuclideanSpace.single j 1)) ^ 2 / (2 * (M R).mass i))
    simp [M,molecule]; /-> ⊢ (c * (t * …)) ^ 2 / 2 = c ^ 2 * t ^ 2 * ((fderiv ℝ f (t • x)) (Pi.single i (EuclideanSpace.single j 1)) ^ 2 / 2) -/ ring
  have S (R:Fin 5→Space) (y:X) : (M (t⁻¹•R)).potential (t⁻¹•y)=t*(M R).potential y := by
    have e (z:ℝ) (a b:Space) : z/‖t⁻¹•a-t⁻¹•b‖=t*(z/‖a-b‖) := by
      rw [←smul_sub,norm_smul]; simp [abs_of_pos p,div_eq_mul_inv]; /-> ⊢ z * (‖a - b‖⁻¹ * t) = t * (z * ‖a - b‖⁻¹) -/ ring
    simp only [M,molecule,coulomb,nu,List.ofFn_succ,List.ofFn_zero,nuclearRepulsion,List.map_cons,List.map_nil,List.sum_cons,List.sum_nil,Pi.smul_apply,e,add_zero,←mul_add,←mul_sum,←mul_sub]
  have b := S R (t•x)
  --> b : (M (t⁻¹ • R)).potential (t⁻¹ • t • x) = t * (M R).potential (t • x)
  rw [inv_smul_smul₀ p.ne'] at b
  --> b : (M (t⁻¹ • R)).potential x = t * (M R).potential (t • x)
  dsimp only; rw [a,b]; /-> ⊢ c ^ 2 * t ^ 2 * kinetic (M R).mass f (t • x) + t * (M R).potential (t • x) * (c * f (t • x)) ^ 2 = … -/ ring
lemma upp (F:Facts) : quantity ≤ 0 := by
  have a R (h:Function.Injective R) : quantity ≤ energyAt R := csInf_le ⟨_,by rintro _ ⟨r,_,rfl⟩; exact low2 F r⟩ ⟨R,h,rfl⟩
  obtain ⟨R,r⟩ : ∃R:Fin 5→Space,Function.Injective R := ⟨_,(Infinite.natEmbedding Space).injective.comp Fin.val_injective⟩
  by_cases h:∃f,(M R).IsState f
  swap
  --> h : ¬∃ f, (M R).IsState f
  · refine (a R r).trans ?_
    --> ⊢ energyAt R ≤ 0
    change sInf (_ '' {f|(M R).IsState f}) ≤ (0:ℝ)
    --> ⊢ sInf ((molecule 16 8 (List.ofFn fun a => (![9, 4, 1, 1, 1] a, R a))).energy '' {f | (M R).IsState f}) ≤ 0
    simp [not_exists.1 h]
  --> h : ∃ f, (M R).IsState f
  obtain ⟨f,h⟩ := h
  --> f : (Fin 16 → Space) → ℝ;  h : (M R).IsState f
  have k : Integrable (kinetic (M R).mass f) := integrable_finset_sum _ fun i _=>integrable_finset_sum _ fun j _=>((good h).k _).div_const _
  obtain ⟨u,v,e⟩ : ∃u v:ℝ,∀t:ℝ,∫x,t*kinetic (M R).mass f x+(M R).potential x*f x^2=t*u+v := by
    by_cases I:Integrable fun x=>(M R).potential x*f x^2
    --> I : Integrable (fun x => (M R).potential x * f x ^ 2) volume
    · exact ⟨_,_,fun t=>by rw [integral_add (k.const_mul t) I,integral_const_mul]⟩
    --> I : ¬Integrable (fun x => (M R).potential x * f x ^ 2) volume
    · refine ⟨0,0,fun t=>?_⟩
      --> t : ℝ  ⊢ ∫ (x : Fin 16 → Space), t * kinetic (M R).mass f x + (M R).potential x * f x ^ 2 = t * 0 + 0
      rw [integral_undef fun J=>I ((integrable_add_iff_integrable_right' (k.const_mul t)).1 J)]; /-> ⊢ 0 = t * 0 + 0 -/ simp
  have l : Tendsto (fun t:ℝ=>t*(t*u+v)) (𝓝[>]0) (𝓝 0) := (Continuous.tendsto' (by fun_prop) 0 0 (by simp)).mono_left nhdsWithin_le_nhds
  refine ge_of_tendsto l (eventually_nhdsWithin_of_forall fun t (p:0<t)=>?_)
  --> t : ℝ;  p : 0 < t  ⊢ quantity ≤ t * (t * u + v)
  obtain ⟨g,b,c⟩ := scale h p
  --> g : (Fin 16 → Space) → ℝ;  b : (M (t⁻¹ • R)).IsState g
  --> c : (M (t⁻¹ • R)).energy g = t * ∫ (x : Fin 16 → Space), t * kinetic (M R).mass f x + (M R).potential x * f x ^ 2
  rw [e] at c
  --> c : (M (t⁻¹ • R)).energy g = t * (t * u + v)
  exact (a (t⁻¹•R) ((smul_right_injective Space (inv_ne_zero p.ne')).comp r)).trans (csInf_le ⟨-1348.15,by rintro _ ⟨f,h,rfl⟩; exact low F (R:=t⁻¹•R) h⟩ ⟨g,b,c⟩)
theorem main : Facts → Claim (-1348.15) ∧ ¬Claim (0.000000001) :=
  fun F=>⟨Real.le_sInf (by rintro _ ⟨r,_,rfl⟩; exact low2 F r) (by norm_num),by unfold Claim; /-> ⊢ ¬1e-9 ≤ quantity -/ linarith [upp F]⟩
end
```
